# Be₂²⁺: mass polarisation: bounds proved in Lean

## Problem

I want rigorous lower and upper bounds on the correlation of the electrons' momenta, which sets the specific mass shift, in the ground state of Be₂²⁺ with its nuclei 8 bohr apart. That is the mean of pᵢ · pⱼ summed over the pairs of electrons, in atomic units. The Hamiltonian is the nonrelativistic Coulomb one, with fixed point nuclei, whose positions the Lean file below gives in bohr. If the lowest level is degenerate, I want the least value over its real wave functions.

## Result

The exact value is between -165.66 and 304.923.

## The claim in Lean 4

```lean
import Mathlib

open MeasureTheory

abbrev Space := EuclideanSpace ℝ (Fin 3)

/-- `N` quantum particles: their masses, their potential energy, and a condition on their wave function. -/
structure Particles (N : ℕ) where
  mass : Fin N → ℝ
  potential : (Fin N → Space) → ℝ
  Allowed : ((Fin N → Space) → ℝ) → Prop

def Particles.IsState {N : ℕ} (S : Particles N) (ψ : (Fin N → Space) → ℝ) : Prop :=
  ContDiff ℝ (⊤ : ℕ∞) ψ ∧ HasCompactSupport ψ ∧ S.Allowed ψ ∧ ∫ x, ψ x ^ 2 = 1

noncomputable def kinetic {N : ℕ} (mass : Fin N → ℝ) (ψ : (Fin N → Space) → ℝ)
    (x : Fin N → Space) : ℝ :=
  ∑ i, ∑ k, fderiv ℝ ψ x (Pi.single i (EuclideanSpace.single k 1)) ^ 2 / (2 * mass i)

noncomputable def Particles.energy {N : ℕ} (S : Particles N) (ψ : (Fin N → Space) → ℝ) : ℝ :=
  ∫ x, (kinetic S.mass ψ x + S.potential x * ψ x ^ 2)

noncomputable def Particles.groundEnergy {N : ℕ} (S : Particles N) : ℝ :=
  sInf (S.energy '' {ψ | S.IsState ψ})

/-- The Pauli principle for electrons, of which the first `up` have spin up and the rest spin down. -/
def Pauli {N : ℕ} (up : ℕ) (ψ : (Fin N → Space) → ℝ) : Prop :=
  ∀ i j : Fin N, i ≠ j → (i.val < up ↔ j.val < up) → ∀ x, ψ (x ∘ Equiv.swap i j) = -ψ x

/-- The Coulomb energy of electrons at `x`, among nuclei given as (charge, position). -/
noncomputable def coulomb {N : ℕ} (nuclei : List (ℝ × Space)) (x : Fin N → Space) : ℝ :=
  ∑ i, ((∑ j ∈ Finset.Iio i, 1 / ‖x i - x j‖) - (nuclei.map fun n => n.1 / ‖x i - n.2‖).sum)

/-- The Coulomb repulsion of the nuclei, with each pair counted once. -/
noncomputable def nuclearRepulsion : List (ℝ × Space) → ℝ
  | [] => 0
  | n :: rest => (rest.map fun m => n.1 * m.1 / ‖n.2 - m.2‖).sum + nuclearRepulsion rest

/-- `N` electrons, `up` of them with spin up, among fixed nuclei. -/
noncomputable def molecule (N up : ℕ) (nuclei : List (ℝ × Space)) : Particles N where
  mass _ := 1
  potential x := coulomb nuclei x + nuclearRepulsion nuclei
  Allowed := Pauli up

/-- The same particles, with a further condition on their wave function. -/
def Particles.restrict {N : ℕ} (S : Particles N) (P : ((Fin N → Space) → ℝ) → Prop) : Particles N :=
  { S with Allowed := fun ψ => S.Allowed ψ ∧ P ψ }

/-- The same particles, with `V` added to their potential energy. -/
def Particles.perturb {N : ℕ} (S : Particles N) (V : (Fin N → Space) → ℝ) : Particles N :=
  { S with potential := fun x => S.potential x + V x }

/-- The energy levels, by the min-max principle. They are counted from 0, with multiplicity. -/
noncomputable def Particles.level {N : ℕ} (S : Particles N) (k : ℕ) : ℝ :=
  sInf {E | ∃ ψ : Fin (k + 1) → (Fin N → Space) → ℝ, ∀ c : Fin (k + 1) → ℝ, ∑ a, c a ^ 2 = 1 →
    S.IsState (∑ a, c a • ψ a) ∧ S.energy (∑ a, c a • ψ a) ≤ E}

noncomputable def mean {N : ℕ} (f ψ : (Fin N → Space) → ℝ) : ℝ :=
  ∫ x, f x * ψ x ^ 2

/-- The value of `A` in the ground state, or its least value if there are several: the lower limit of
`A ψ` as the energy of `ψ` tends to the lowest. -/
noncomputable def Particles.groundValue {N : ℕ} (S : Particles N) (A : ((Fin N → Space) → ℝ) → ℝ) : ℝ :=
  sSup {a | ∃ ε > 0, ∀ ψ, S.IsState ψ → S.energy ψ ≤ S.groundEnergy + ε → a ≤ A ψ}

/-- The mean of pᵢ · pⱼ, summed over the pairs of electrons. -/
noncomputable def momentumCorrelation {N : ℕ} (ψ : (Fin N → Space) → ℝ) : ℝ :=
  ∫ x, ∑ i, ∑ j ∈ Finset.Iio i, ∑ k,
    fderiv ℝ ψ x (Pi.single i (EuclideanSpace.single k 1)) *
      fderiv ℝ ψ x (Pi.single j (EuclideanSpace.single k 1))

noncomputable def nuclei : List (ℝ × Space) :=
  [(4, !₂[0, 0, -4]), (4, !₂[0, 0, 4])]

noncomputable def quantity : ℝ :=
  (molecule 6 3 nuclei).groundValue momentumCorrelation

def Claim (bound : ℝ) : Prop :=
  bound ≤ quantity
```

No numerical facts are assumed, so `Facts` below is just `True`.

## Proof

Comments that start with `-->` or `/->` are Lean's own output: what is new in the first goal and its hypotheses before the next tactic, apart from very long entries. In them, … is a subterm that hasn't changed since that goal or hypothesis was last shown.

```lean
set_option maxHeartbeats 4000000
noncomputable section
abbrev X := Fin 6 → Space
abbrev Mo := molecule 6 3 nuclei
instance : (volume : Measure X).IsAddHaarMeasure := Measure.pi.isAddHaarMeasure _
lemma i0 (g:X→ℝ) (c:Continuous g) (h:HasCompactSupport g) (i) : Integrable fun x:X => 1/‖x i‖*g x := by
  have l : LocallyIntegrable (fun y:Space => 1/‖y‖) := by
    apply locallyIntegrable_of_norm_le_rpow (C:=1) (α:=1)
    case h_meas => exact Measurable.aestronglyMeasurable (by fun_prop)
    --> ⊢ 1 < ↑(Module.finrank ℝ Space)
    all_goals simp [Real.rpow_neg_one]
  have m (j:Fin 6) : LocallyIntegrable (fun y:Space => if j=i then 1/‖y‖ else 1) := by
    split_ifs
    --> h✝ : j = i  ⊢ LocallyIntegrable (fun y => 1 / ‖y‖) volume
    exacts [l,locallyIntegrable_const _]
  have p := Integrable.fintype_prod (fun j => (m j).integrableOn_isCompact (h.image (continuous_apply j)))
  --> p : Integrable (fun x => ∏ i_1, if i_1 = i then 1 / ‖x i_1‖ else 1) (Measure.pi fun j => volume.restrict ((fun p => p j) '' tsupport g))
  rw [← Measure.restrict_pi_pi] at p
  --> p : Integrable … ((Measure.pi fun j => volume).restrict (Set.univ.pi fun i => (fun p => p i) '' tsupport g))
  simp only [Finset.prod_ite_eq',Finset.mem_univ,if_true] at p
  --> p : Integrable (fun x => 1 / ‖x i‖) …
  have q : IntegrableOn (fun x:X=>1/‖x i‖) (tsupport g) := IntegrableOn.mono_set p (fun x hx j _ => ⟨x,hx,rfl⟩)
  exact (integrableOn_iff_integrable_of_support_subset ((Function.support_mul_subset_right _ _).trans (subset_tsupport g))).1 (q.mul_continuousOn c.continuousOn h)
lemma i1 (g:X→ℝ) (c:Continuous g) (h:HasCompactSupport g) (i) (a:Space) : Integrable fun x:X => 1/‖x i-a‖*g x := by
  let v:X := fun _=>a
  have hh : HasCompactSupport (fun x:X=>g (x+v)) := h.comp_homeomorph (Homeomorph.addRight v)
  simpa [show v i=a from rfl] using (i0 (fun x:X=>g (x+v)) (by fun_prop) hh i).comp_sub_right v
lemma i2 (g:X→ℝ) (c:Continuous g) (h:HasCompactSupport g) (i j) : Integrable fun x:X => 1/‖x i-x j‖*g x := by
  by_cases n:j=i
  --> n : j = i
  · simp [n]
  --> n : ¬j = i
  let L : X →ₗ[ℝ] X := LinearMap.id-(LinearMap.single ℝ (fun _=>Space) i).comp (LinearMap.proj j)
  have hi : Function.LeftInverse (fun x:X=>x+Pi.single i (x j)) L := by intro x; /-> x : X  ⊢ (fun x => x + Pi.single i (x j)) (L x) = x -/ simp [L,n]
  let e := (LinearEquiv.ofInjectiveEndo L hi.injective).toContinuousLinearEquiv
  have p := i0 (fun x=>g (e.symm x)) (by fun_prop) (h.comp_homeomorph e.symm.toHomeomorph) i
  --> p : Integrable (fun x => 1 / ‖x i‖ * g (e.symm x)) volume
  have q : Integrable (fun x:X=>1/‖x i‖*g (e.symm x)) (Measure.map e volume) := by
    rw [Measure.isAddLeftInvariant_eq_smul (Measure.map e volume) volume]
    --> ⊢ Integrable (fun x => 1 / ‖x i‖ * g (e.symm x)) ((Measure.map (⇑e) volume).addHaarScalarFactor volume • volume)
    exact p.smul_measure_nnreal
  have r (x) : e x i=x i-x j := by change L x i=_; /-> ⊢ L x i = x i - x j -/ simp [L]
  simpa [Function.comp_def,r] using q.comp_measurable e.continuous.measurable
def ee (i:Fin 6) (k:Fin 3) : X := Pi.single i (EuclideanSpace.single k 1)
def d (ψ:X→ℝ) (i k) (x:X) := fderiv ℝ ψ x (ee i k)
def S (ψ:X→ℝ) (x:X) := ∑ k,∑ i,d ψ i k x^2
def nu (z:ℝ) : Space := !₂[0,0,z]
def R (x:X) := ∑ i,∑ j∈Finset.Iio i,1/‖x i-x j‖
def W (x:X) := ∑ i,(1/‖x i-nu (-4)‖+1/‖x i-nu 4‖)
lemma nd : ‖nu (-4)-nu 4‖=8 := by
  norm_num [nu,EuclideanSpace.norm_eq,Fin.sum_univ_succ]
section
variable {ψ:X→ℝ} (h:Mo.IsState ψ)
include h
lemma dc (i k) : Continuous (d ψ i k) := (h.1.continuous_fderiv (by simp)).clm_apply continuous_const
lemma ig {g:X→ℝ} (c:Continuous g) (z:∀x:X,ψ x=0→(∀i k,d ψ i k x=0)→ g x=0) : Integrable g :=
  c.integrable_of_hasCompactSupport (HasCompactSupport.intro h.2.1 fun x n=>z x (image_eq_zero_of_notMem_tsupport n) (by simp [d,fderiv_of_notMem_tsupport ℝ n]))
omit h in
macro "ii " h:term : tactic => `(tactic| (have c1 := ($h).1.continuous; have c2 := dc $h; exact ig $h (by (try unfold S); fun_prop) (by intro x a b; simp [S,a,b])))
lemma cs : HasCompactSupport fun x=>ψ x^2 := h.2.1.comp_left (g:=fun t:ℝ=>t^2) (by simp)
lemma iR : Integrable fun x=>R x*ψ x^2 := by
  simp only [R,Finset.sum_mul]
  exact integrable_finset_sum _ fun i _=>integrable_finset_sum _ fun j _=>i2 _ (h.1.continuous.pow 2) (cs h) i j
lemma iW : Integrable fun x=>W x*ψ x^2 := by
  simp only [W,Finset.sum_mul,add_mul]
  --> ⊢ Integrable (fun x => ∑ x_1, (1 / ‖x x_1 - nu (-4)‖ * ψ x ^ 2 + 1 / ‖x x_1 - nu 4‖ * ψ x ^ 2)) volume
  have p := i1 _ (h.1.continuous.pow 2) (cs h)
  --> p : ∀ (i : Fin 6) (a : Space), Integrable (fun x => 1 / ‖x i - a‖ * (ψ ^ 2) x) volume
  exact integrable_finset_sum _ fun i _=>(p i _).add (p i _)
lemma en : Mo.energy ψ=(∫x:X,S ψ x)/2+(∫x:X,R x*ψ x^2)-4*(∫x:X,W x*ψ x^2)+2*∫x:X,ψ x^2 := by
  have a : Integrable fun x=>S ψ x/2 := by ii h
  have b := iR h
  --> b : Integrable (fun x => R x * ψ x ^ 2) volume
  have c := (iW h).const_mul 4
  --> c : Integrable (fun x => 4 * (W x * ψ x ^ 2)) volume
  rw [←integral_div,←integral_const_mul,←integral_const_mul,←integral_add a b,←integral_sub (by exact a.add b) c,←integral_add (by exact (a.add b).sub c) (by ii h)]
  --> ⊢ Mo.energy ψ = ∫ (a : X), S ψ a / 2 + R a * ψ a ^ 2 - 4 * (W a * ψ a ^ 2) + 2 * ψ a ^ 2
  refine integral_congr_ae (.of_forall fun x=>?_)
  --> x : Fin 6 → Space  ⊢ (fun x => kinetic Mo.mass ψ x + Mo.potential x * ψ x ^ 2) x = (fun a => …) x
  have n : nuclei=[(4,nu (-4)),(4,nu 4)] := rfl
  have k : kinetic Mo.mass ψ x=S ψ x/2 := by
    rw [S,Finset.sum_comm]; /-> ⊢ kinetic Mo.mass ψ x = (∑ y, ∑ x_1, d ψ y x_1 x ^ 2) / 2 -/ simp [kinetic,molecule,d,ee,Finset.sum_div]
  simp only [k]
  --> ⊢ S ψ x / 2 + Mo.potential x * ψ x ^ 2 = S ψ x / 2 + R x * ψ x ^ 2 - 4 * (W x * ψ x ^ 2) + 2 * ψ x ^ 2
  simp [molecule,n,coulomb,nuclearRepulsion,nd,R,W,Fin.sum_univ_six]
  ring
lemma ibp (f g:X→ℝ) (cf:Continuous f) (cg:Continuous g) (i k) (l:∀x:X,HasLineDerivAt ℝ f (g x) x (ee i k)) :
    ∫x:X,f x*(2*ψ x*d ψ i k x) = -∫x:X,g x*ψ x^2 := by
  apply integral_bilinear_hasLineDerivAt_right_eq_neg_left_of_integrable (B:=ContinuousLinearMap.mul ℝ ℝ) (v:=ee i k) (f:=f) (f':=g) (g:=fun x=>ψ x^2) (g':=fun x=>2*ψ x*d ψ i k x)
  --> ⊢ Integrable (fun x => ((ContinuousLinearMap.mul ℝ ℝ) (g x)) (ψ x ^ 2)) volume
  iterate 3 (simp only [ContinuousLinearMap.mul_apply']; ii h)
  --> ⊢ ∀ x ∈ tsupport fun x => ψ x ^ 2, HasLineDerivAt ℝ f (g x) x (ee i k)
  · intros; /-> x✝ : X;  a✝ : x✝ ∈ tsupport fun x => ψ x ^ 2  ⊢ HasLineDerivAt ℝ f (g x✝) x✝ (ee i k) -/ apply l
  --> ⊢ ∀ x ∈ tsupport f, HasLineDerivAt ℝ (fun x => ψ x ^ 2) (2 * ψ x * d ψ i k x) x (ee i k)
  · intro x _
    --> x : X;  a✝ : x ∈ tsupport f
    simpa [d] using ((h.1.differentiable (by simp) x).hasFDerivAt.pow 2).hasLineDerivAt (ee i k)
end
lemma ex0 : ∃f:X→ℝ,ContDiff ℝ (⊤:ℕ∞) f ∧ HasCompactSupport f ∧ Pauli 3 f ∧ ∃x,f x≠0 := by
  let z:X := fun i=>EuclideanSpace.single 0 (i.val:ℝ)
  let b:ContDiffBump (0:Space) := ⟨6,7,by norm_num,by norm_num⟩
  let p (x:X):ℝ := (x 0 0-x 1 0)*(x 0 0-x 2 0)*(x 1 0-x 2 0)*(x 3 0-x 4 0)*(x 3 0-x 5 0)*(x 4 0-x 5 0)
  refine ⟨fun x=>p x*∏i,b (x i),?_,?_,?_,z,?_⟩
  --> ⊢ ContDiff ℝ ↑⊤ fun x => p x * ∏ i, ↑b (x i)
  · exact ContDiff.mul (by unfold p; fun_prop) (contDiff_prod fun i _=>b.contDiff.comp (by fun_prop))
  --> ⊢ HasCompactSupport fun x => p x * ∏ i, ↑b (x i)
  · refine HasCompactSupport.intro (isCompact_univ_pi fun _=>b.hasCompactSupport) fun x n=>?_
    --> x : X;  n : x ∉ Set.univ.pi fun x => tsupport ↑b  ⊢ p x * ∏ i, ↑b (x i) = 0
    simp only [Set.mem_univ_pi,not_forall] at n
    --> n : ∃ x_1, x x_1 ∉ tsupport ↑b
    obtain ⟨i,n⟩:=n
    --> i : Fin 6;  n : x i ∉ tsupport ↑b
    exact mul_eq_zero_of_right _ (Finset.prod_eq_zero (Finset.mem_univ i) (image_eq_zero_of_notMem_tsupport n))
  --> ⊢ Pauli 3 fun x => p x * ∏ i, ↑b (x i)
  · intro i j n s x
    --> i j : Fin 6;  n : i ≠ j;  s : ↑i < 3 ↔ ↑j < 3;  x : Fin 6 → Space
    --> ⊢ (fun x => p x * ∏ i, ↑b (x i)) (x ∘ ⇑(Equiv.swap i j)) = -(fun x => p x * ∏ i, ↑b (x i)) x
    have e := Equiv.prod_comp (Equiv.swap i j) (fun l=>b (x l))
    --> e : ∏ i_1, ↑b (x ((Equiv.swap i j) i_1)) = ∏ i, ↑b (x i)
    simp only [Function.comp_apply,e,←neg_mul]
    --> ⊢ p (x ∘ ⇑(Equiv.swap i j)) * ∏ i, ↑b (x i) = -p x * ∏ i, ↑b (x i)
    congr 1
    --> ⊢ p (x ∘ ⇑(Equiv.swap i j)) = -p x
    clear e
    fin_cases i <;> fin_cases j <;> simp at n s <;> simp [p,Equiv.swap_apply_def] <;> ring
  --> ⊢ (fun x => p x * ∏ i, ↑b (x i)) z ≠ 0
  · have e (i) : b (z i)=1 := b.one_of_mem_closedBall (by simp [z,b])
    simp only [e]; /-> ⊢ p z * ∏ x, 1 ≠ 0 -/ norm_num [p,z]
lemma ex1 : ∃ψ,Mo.IsState ψ := …  -- left out, as it's proved elsewhere
lemma ex2 : ∃ψ,Mo.IsState ψ ∧ Mo.energy ψ ≤ 2.0001 := by
  obtain ⟨f,h⟩:=ex1
  --> f : (Fin 6 → Space) → ℝ;  h : Mo.IsState f
  have v : ∀ᶠ t:ℝ in nhds 0,t^2*(∫x:X,S f x)/2+t*(∫x:X,R x*f x^2)<0.0001 :=
    ContinuousAt.eventually_lt (by fun_prop) continuousAt_const (by norm_num)
  obtain ⟨t,p,v⟩:=v.exists_gt
  --> t : ℝ;  p : 0 < t;  v : (t ^ 2 * ∫ (x : X), S f x) / 2 + t * ∫ (x : X), R x * f x ^ 2 < 1e-4
  have sc (g:X→ℝ) : ∫x:X,t^18*g (t•x)=∫x:X,g x := by
    rw [integral_const_mul,Measure.integral_comp_smul]
    --> ⊢ t ^ 18 * |(t ^ Module.finrank ℝ X)⁻¹| • ∫ (x : X), g x = ∫ (x : X), g x
    have : Module.finrank ℝ X=18 := by simp [Module.finrank_pi_fintype]
    simp [this,abs_of_pos p,p.ne']
  let g (x:X):=t^9*f (t•x)
  have s : Mo.IsState g := by
    refine ⟨contDiff_const.mul (h.1.comp (by fun_prop)),(h.2.1.comp_smul p.ne').mul_left,fun i j n s x=>?_,?_⟩
    --> i j : Fin 6;  n : i ≠ j;  s : ↑i < 3 ↔ ↑j < 3;  x : Fin 6 → Space  ⊢ g (x ∘ ⇑(Equiv.swap i j)) = -g x
    · exact (congrArg (t^9*·) (h.2.2.1 i j n s (t•x))).trans (mul_neg _ _)
    --> ⊢ ∫ (x : Fin 6 → Space), g x ^ 2 = 1
    · rw [←h.2.2.2,←sc (fun x=>f x^2)]; congr 1; ext x; simp only [g]; /-> x : Fin 6 → Space  ⊢ (t ^ 9 * f (t • x)) ^ 2 = t ^ 18 * f (t • x) ^ 2 -/ ring
  have dd (i k x) : d g i k x=t^10*d f i k (t•x) := by
    have q : HasFDerivAt g _ x := ((h.1.differentiable (by simp) (t•x)).hasFDerivAt.comp x ((hasFDerivAt_id (𝕜:=ℝ) x).const_smul t)).const_mul (t^9)
    --> q : HasFDerivAt g (t ^ 9 • fderiv ℝ f (t • x) ∘SL (t • ContinuousLinearMap.id ℝ X)) x
    simp [d,q.fderiv]; /-> ⊢ t ^ 9 * (t * (fderiv ℝ f (t • x)) (ee i k)) = t ^ 10 * (fderiv ℝ f (t • x)) (ee i k) -/ ring
  have a : ∫x:X,S g x=t^2*∫x:X,S f x := by
    rw [←sc (S f),←integral_const_mul]; congr 1; ext x
    --> x : X  ⊢ S g x = t ^ 2 * (t ^ 18 * S f (t • x))
    simp only [S,dd,Fin.sum_univ_six,Fin.sum_univ_three]; ring
  have b : ∫x:X,R x*g x^2=t*∫x:X,R x*f x^2 := by
    rw [←sc (fun x=>R x*f x^2),←integral_const_mul]; congr 1; ext x
    --> x : X  ⊢ R x * g x ^ 2 = t * (t ^ 18 * (R (t • x) * f (t • x) ^ 2))
    have : R (t•x)=R x*t⁻¹ := by simp [R,←smul_sub,norm_smul,abs_of_pos p,Finset.sum_mul]
    simp only [this,g]; /-> ⊢ R x * (t ^ 9 * f (t • x)) ^ 2 = t * (t ^ 18 * (R x * t⁻¹ * f (t • x) ^ 2)) -/ field_simp
  have w : 0 ≤ ∫x:X,W x*g x^2 := integral_nonneg fun x=>by unfold W; /-> x : X  ⊢ 0 x ≤ (∑ i, (1 / ‖x i - nu (-4)‖ + 1 / ‖x i - nu 4‖)) * g x ^ 2 -/ positivity
  exact ⟨g,s,by linarith [en s,s.2.2.2]⟩
def m (q:ℝ) := max (1-q^2/256) 0
def H (e q:ℝ) := m q^2/√(q+e)
def H' (e q:ℝ) := -(m q*q/64)/√(q+e)-m q^2/(2*√(q+e)^3)
lemma dm (x:ℝ) : HasDerivAt (fun t:ℝ=>max t 0^2) (2*max x 0) x := …  -- left out, as it's proved elsewhere
lemma dH {e q:ℝ} (p:0<q+e) : HasDerivAt (H e) (H' e q) q := by
  have a := ((dm _).comp q (((hasDerivAt_pow 2 q).div_const 256).const_sub 1)).div (((hasDerivAt_id' q).add_const e).sqrt p.ne') (by positivity)
  --> a : HasDerivAt (((fun t => max t 0 ^ 2) ∘ fun x => 1 - x ^ 2 / 256) / fun y => √(y + e)) ((2 * max (1 - q ^ 2 / 256) 0 * -(↑2 * q ^ (2 - 1) / 256) * √(q + e) - ((fun t => max t 0 ^ 2) ∘ fun x => 1 - x ^ 2 / 256) q * (1 / (2 * √(q + e)))) / √(q + e) ^ 2) q
  refine HasDerivAt.congr_deriv a ?_
  --> ⊢ (2 * max (1 - q ^ 2 / 256) 0 * -(↑2 * q ^ (2 - 1) / 256) * √(q + e) - ((fun t => max t 0 ^ 2) ∘ fun x => 1 - x ^ 2 / 256) q * (1 / (2 * √(q + e)))) / √(q + e) ^ 2 = H' e q
  have := Real.sqrt_pos.2 p
  --> this : 0 < √(q + e)
  simp only [H',m,Function.comp]
  --> ⊢ (… - max (1 - q ^ 2 / 256) 0 ^ 2 * (1 / (2 * √(q + e)))) / √(q + e) ^ 2 = -(max (1 - q ^ 2 / 256) 0 * q / 64) / √(q + e) - max (1 - q ^ 2 / 256) 0 ^ 2 / (2 * √(q + e) ^ 3)
  generalize max (1-q^2/256) 0=z
  --> z : ℝ
  --> ⊢ (2 * z * -(↑2 * q ^ (2 - 1) / 256) * √(q + e) - z ^ 2 * (1 / (2 * √(q + e)))) / √(q + e) ^ 2 = -(z * q / 64) / √(q + e) - z ^ 2 / (2 * √(q + e) ^ 3)
  norm_num; field_simp; /-> ⊢ z * (-(2 ^ 3 * q * √(q + e) ^ 2) - z * 256) * 64 = z * 256 * (-(2 * q * √(q + e) ^ 2) - z * 64) -/ ring
def f1 (e:ℝ) (k:Fin 3) (y:Space) := y k*H e (‖y‖^2)
def g1 (e:ℝ) (k:Fin 3) (y:Space) := H e (‖y‖^2)+2*y k^2*H' e (‖y‖^2)
lemma ns (y:Space) : ‖y‖^2=y 0^2+y 1^2+y 2^2 := by simp [EuclideanSpace.norm_sq_eq,Fin.sum_univ_three]
lemma df {e:ℝ} (p:0<e) (k y) : HasDerivAt (fun t:ℝ=>f1 e k (y+t•EuclideanSpace.single k 1)) (g1 e k y) 0 := by
  have a := (((hasDerivAt_id' (0:ℝ)).smul_const (EuclideanSpace.single k (1:ℝ))).const_add y).norm_sq
  --> a : HasDerivAt (fun x => ‖y + x • EuclideanSpace.single k 1‖ ^ 2) (2 * inner ℝ (y + 0 • EuclideanSpace.single k 1) (1 • EuclideanSpace.single k 1)) 0
  have b := ((hasDerivAt_id' (0:ℝ)).const_add (y k)).mul ((dH (e:=e) (by positivity)).comp 0 a)
  --> b : HasDerivAt ((fun x => y.ofLp k + x) * H e ∘ fun x => ‖y + x • EuclideanSpace.single k 1‖ ^ 2) (1 * (H e ∘ fun x => ‖y + x • EuclideanSpace.single k 1‖ ^ 2) 0 + (y.ofLp k + 0) * (H' e (‖y + 0 • EuclideanSpace.single k 1‖ ^ 2) * (2 * inner ℝ (y + 0 • EuclideanSpace.single k 1) (1 • EuclideanSpace.single k 1)))) 0
  refine (b.congr_deriv ?_).congr_of_eventuallyEq (.of_forall fun t=>by simp [f1])
  --> ⊢ 1 * (H e ∘ fun x => ‖y + x • EuclideanSpace.single k 1‖ ^ 2) 0 + (y.ofLp k + 0) * (H' e (‖y + 0 • EuclideanSpace.single k 1‖ ^ 2) * (2 * inner ℝ (y + 0 • EuclideanSpace.single k 1) (1 • EuclideanSpace.single k 1))) = g1 e k y
  simp [g1,EuclideanSpace.inner_single_right]; /-> ⊢ y.ofLp k * (H' e (‖y‖ ^ 2) * (2 * y.ofLp k)) = 2 * y.ofLp k ^ 2 * H' e (‖y‖ ^ 2) -/ ring
def w (e r:ℝ) := r/(r^2+e)
lemma wl {e r:ℝ} (p:0<e) (n:0 ≤ r) : w e r ≤ 1/r := by
  rcases n.eq_or_lt with rfl|n
  --> n : 0 ≤ 0  ⊢ w e 0 ≤ 1 / 0
  · simp [w]
  --> n : 0 < r
  rw [w,div_le_div_iff₀ (by positivity) n]; /-> ⊢ r * r ≤ 1 * (r ^ 2 + e) -/ nlinarith
def Q (e c r:ℝ) := 2*w e r+c*r^2*H e (r^2)^2-3*H e (r^2)-2*r^2*H' e (r^2)
lemma mz {r:ℝ} (h:4 ≤ r) : m (r^2)=0 := max_eq_right (by have : 16 ≤ r^2 := (by nlinarith); /-> ⊢ 1 - (r ^ 2) ^ 2 / 256 ≤ 0 -/ nlinarith)
lemma poly {r:ℝ} (a:0 ≤ r) (b:r ≤ 4) : 2 ≤ (5.082-4.8*(1-r^4/256)^4-r^3*(2+10*(1-r^4/256))/256)*(8-r) := by
  rcases le_total r (2) with b|a
  --> b : r ≤ 2
  · have q (i j:ℕ) := mul_nonneg (pow_nonneg (sub_nonneg.2 a) i) (pow_nonneg (sub_nonneg.2 b) j)
    --> q : ∀ (i j : ℕ), 0 ≤ (r - 0) ^ i * (2 - r) ^ j
    linarith only [q 0 17,q 1 16,q 2 15,q 3 14,q 4 13,q 5 12,q 6 11,q 7 10,q 8 9,q 9 8,q 10 7,q 11 6,q 12 5,q 13 4,q 14 3,q 15 2,q 16 1,q 17 0]
  --> a : 2 ≤ r
  · have q (i j:ℕ) := mul_nonneg (pow_nonneg (sub_nonneg.2 a) i) (pow_nonneg (sub_nonneg.2 b) j)
    --> q : ∀ (i j : ℕ), 0 ≤ (r - 2) ^ i * (4 - r) ^ j
    linarith only [q 0 17,q 1 16,q 2 15,q 3 14,q 4 13,q 5 12,q 6 11,q 7 10,q 8 9,q 9 8,q 10 7,q 11 6,q 12 5,q 13 4,q 14 3,q 15 2,q 16 1,q 17 0]
lemma near {e c r:ℝ} (p:0<e) (hc:4.8 ≤ c) (a:0 ≤ r) (b:r ≤ 4) : Q e c r+2*(1/(8-r)) ≤ c+0.282 := by
  have P := (div_le_iff₀ (by linarith)).2 (poly a b)
  --> P : 2 / (8 - r) ≤ 5.082 - 4.8 * (1 - r ^ 4 / 256) ^ 4 - r ^ 3 * (2 + 10 * (1 - r ^ 4 / 256)) / 256
  have z0 : 0 ≤ 1-r^4/256 := by linarith [pow_le_pow_left₀ a b 4]
  have z1 : 1-r^4/256 ≤ 1 := by linarith [pow_nonneg a 4]
  have mm : m (r^2)=1-r^4/256 := by rw [m,←pow_mul]; /-> ⊢ max (1 - r ^ (2 * 2) / 256) 0 = 1 - r ^ 4 / 256 -/ exact max_eq_left z0
  have s0 : 0<√(r^2+e) := by positivity
  have s1 : r ≤ √(r^2+e) := Real.le_sqrt_of_sq_le (by linarith)
  have ww : w e r=r/√(r^2+e)^2 := by rw [Real.sq_sqrt (by positivity)]; /-> ⊢ w e r = r / (r ^ 2 + e) -/ rfl
  generalize hs:√(r^2+e)=s at *
  --> s : ℝ;  hs : √(r ^ 2 + e) = s;  s0 : 0 < s;  s1 : r ≤ s;  ww : w e r = r / s ^ 2
  generalize hz:1-r^4/256=z at *
  --> z : ℝ;  hz : 1 - r ^ 4 / 256 = z;  P : 2 / (8 - r) ≤ 5.082 - 4.8 * z ^ 4 - r ^ 3 * (2 + 10 * z) / 256
  --> z0 : 0 ≤ z;  z1 : z ≤ 1;  mm : m (r ^ 2) = z
  have E : Q e c r=c*z^4*(r/s)^2+r^3*(2+10*z)/256*(r/s)-(2*(1-r/s)+z^2*(1-(r/s)^2))/s := by
    simp only [Q,H,H',ww,mm,hs,←hz]; field_simp; /-> ⊢ s * (r * (2 * 256 ^ 4 + r * c * (256 - r ^ 4) ^ 4) - s * 256 ^ 2 * (256 - r ^ 4) ^ 2 * 3) * 64 - r ^ 2 * 256 ^ 2 * (256 - r ^ 4) * (-(2 * r ^ 2 * s ^ 2 * 256) - (256 - r ^ 4) * 64) = 64 * (r ^ 2 * s * (c * (256 - r ^ 4) ^ 4 + r ^ 2 * s * 256 ^ 2 * (2 * 256 + (256 - r ^ 4) * 10)) - 256 ^ 2 * (2 * s * 256 ^ 2 * (s - r) + (256 - r ^ 4) ^ 2 * (s ^ 2 - r ^ 2))) -/ ring
  have t1 := (div_le_one s0).2 s1
  --> t1 : r / s ≤ 1
  have t2 : (r/s)^2 ≤ 1 := pow_le_one₀ (by positivity) t1
  have u1 := sub_nonneg.2 t1
  --> u1 : 0 ≤ 1 - r / s
  have u2 := sub_nonneg.2 t2
  --> u2 : 0 ≤ 1 - (r / s) ^ 2
  have : 0 ≤ (2*(1-r/s)+z^2*(1-(r/s)^2))/s := by positivity
  rw [mul_one_div]
  --> ⊢ Q e c r + 2 / (8 - r) ≤ c + 0.282
  linarith [mul_nonneg (show 0 ≤ c*z^4 by positivity) u2,mul_nonneg (show 0 ≤ r^3*(2+10*z)/256 by positivity) u1,mul_nonneg (sub_nonneg.2 hc) (sub_nonneg.2 (pow_le_one₀ (n:=4) z0 z1))]
lemma two {e c r s:ℝ} (p:0<e) (hc:4.8 ≤ c) (a:0 ≤ r) (b:0 ≤ s) (t:8 ≤ r+s) : Q e c r+Q e c s ≤ c+0.282 ∧ H e (r^2)*H e (s^2)=0 := by
  wlog l:r ≤ s generalizing r s
  --> this : ∀ {r s : ℝ}, 0 ≤ r → 0 ≤ s → 8 ≤ r + s → r ≤ s → Q e c r + Q e c s ≤ c + 0.282 ∧ H e (r ^ 2) * H e (s ^ 2) = 0
  --> l : ¬r ≤ s
  · rw [add_comm,mul_comm]; /-> ⊢ Q e c s + Q e c r ≤ c + 0.282 ∧ H e (s ^ 2) * H e (r ^ 2) = 0 -/ exact this b a (by linarith) (by linarith)
  --> l : r ≤ s
  have far (u v:ℝ) (h:4 ≤ v) (k:v ≤ u) : Q e c u ≤ 2*(1/v) := by
    simpa [Q,H,H',mz (h.trans k)] using (wl p (by linarith)).trans (one_div_le_one_div_of_le (by linarith) k)
  have s4:4 ≤ s := by linarith
  refine ⟨?_,by simp [H,mz s4]⟩
  --> ⊢ Q e c r + Q e c s ≤ c + 0.282
  rcases le_total r 4 with k|k
  --> k : r ≤ 4
  · linarith [near p hc a k,far s (8-r) (by linarith) (by linarith)]
  --> k : 4 ≤ r
  · linarith [far r 4 le_rfl k,far s 4 le_rfl s4]
lemma fld {e:ℝ} (p:0<e) : ∃F G:Fin 3→Space→ℝ,(∀k,Continuous (F k))∧(∀k,Continuous (G k))∧
    (∀k y,HasDerivAt (fun t:ℝ=>F k (y+t•EuclideanSpace.single k 1)) (G k y) 0)∧
    ∀c:ℝ,4.8 ≤ c→∀y,2*(w e ‖y-nu (-4)‖+w e ‖y-nu 4‖)+c*∑k,F k y^2 ≤ c+0.282+∑k,G k y := by
  have a (k) : Continuous (f1 e k) := by unfold f1 H m; /-> ⊢ Continuous fun y => y.ofLp k * (max (1 - (‖y‖ ^ 2) ^ 2 / 256) 0 ^ 2 / √(‖y‖ ^ 2 + e)) -/ fun_prop (disch:=intros;/-> x✝ : Space  ⊢ √(‖x✝‖ ^ 2 + e) ≠ 0 -/ positivity)
  have b (k) : Continuous (g1 e k) := by unfold g1 H H' m; /-> ⊢ Continuous fun y => max (1 - (‖y‖ ^ 2) ^ 2 / 256) 0 ^ 2 / √(‖y‖ ^ 2 + e) + 2 * y.ofLp k ^ 2 * (-(max (1 - (‖y‖ ^ 2) ^ 2 / 256) 0 * ‖y‖ ^ 2 / 64) / √(‖y‖ ^ 2 + e) - max (1 - (‖y‖ ^ 2) ^ 2 / 256) 0 ^ 2 / (2 * √(‖y‖ ^ 2 + e) ^ 3)) -/ fun_prop (disch:=intros;positivity)
  refine ⟨fun k y=>f1 e k (y-nu (-4))+f1 e k (y-nu 4),fun k y=>g1 e k (y-nu (-4))+g1 e k (y-nu 4),by fun_prop,by fun_prop,fun k y=>?_,fun c hc y=>?_⟩
  --> k : Fin 3;  y : Space
  --> ⊢ HasDerivAt (fun t => (fun k y => f1 e k (y - nu (-4)) + f1 e k (y - nu 4)) k (y + t • EuclideanSpace.single k 1)) ((fun k y => g1 e k (y - nu (-4)) + g1 e k (y - nu 4)) k y) 0
  · simp only [add_sub_right_comm]; /-> ⊢ HasDerivAt (fun t => f1 e k (y - nu (-4) + t • EuclideanSpace.single k 1) + f1 e k (y - nu 4 + t • EuclideanSpace.single k 1)) (g1 e k (y - nu (-4)) + g1 e k (y - nu 4)) 0 -/ exact (df p k _).add (df p k _)
  --> c : ℝ;  hc : 4.8 ≤ c;  y : Space
  --> ⊢ … + c * ∑ k, (fun k y => f1 e k (y - nu (-4)) + f1 e k (y - nu 4)) k y ^ 2 ≤ c + 0.282 + ∑ k, (fun k y => g1 e k (y - nu (-4)) + g1 e k (y - nu 4)) k y
  have t := dist_triangle_left (nu (-4)) (nu 4) y
  --> t : dist (nu (-4)) (nu 4) ≤ dist y (nu (-4)) + dist y (nu 4)
  simp only [dist_eq_norm,nd] at t
  --> t : 8 ≤ ‖y - nu (-4)‖ + ‖y - nu 4‖
  obtain ⟨A,B⟩:=two p hc (norm_nonneg _) (norm_nonneg _) t
  --> A : Q e c ‖y - nu (-4)‖ + Q e c ‖y - nu 4‖ ≤ c + 0.282
  --> B : H e (‖y - nu (-4)‖ ^ 2) * H e (‖y - nu 4‖ ^ 2) = 0
  beta_reduce
  --> ⊢ … + c * ∑ k, (f1 e k (y - nu (-4)) + f1 e k (y - nu 4)) ^ 2 ≤ c + 0.282 + ∑ k, (g1 e k (y - nu (-4)) + g1 e k (y - nu 4))
  generalize y-nu (-4)=u at *
  --> u : Space;  t : 8 ≤ ‖u‖ + ‖y - nu 4‖;  A : Q e c ‖u‖ + Q e c ‖y - nu 4‖ ≤ c + 0.282
  --> B : H e (‖u‖ ^ 2) * H e (‖y - nu 4‖ ^ 2) = 0
  --> ⊢ 2 * (w e ‖u‖ + w e ‖y - nu 4‖) + c * ∑ k, (f1 e k u + f1 e k (y - nu 4)) ^ 2 ≤ c + 0.282 + ∑ k, (g1 e k u + g1 e k (y - nu 4))
  generalize y-nu 4=v at *
  --> v : Space;  t : 8 ≤ ‖u‖ + ‖v‖;  A : Q e c ‖u‖ + Q e c ‖v‖ ≤ c + 0.282
  --> B : H e (‖u‖ ^ 2) * H e (‖v‖ ^ 2) = 0
  --> ⊢ 2 * (w e ‖u‖ + w e ‖v‖) + c * ∑ k, (f1 e k u + f1 e k v) ^ 2 ≤ c + 0.282 + ∑ k, (g1 e k u + g1 e k v)
  simp only [Q,f1,g1,Fin.sum_univ_three,ns] at A B ⊢
  --> B : H e (u.ofLp 0 ^ 2 + u.ofLp 1 ^ 2 + u.ofLp 2 ^ 2) * H e (v.ofLp 0 ^ 2 + v.ofLp 1 ^ 2 + v.ofLp 2 ^ 2) = 0
  --> ⊢ (long)
  linear_combination A+2*c*(u 0*v 0+u 1*v 1+u 2*v 2)*B
def We (e:ℝ) (x:X) := ∑i,(w e ‖x i-nu (-4)‖+w e ‖x i-nu 4‖)
lemma cW {e:ℝ} (p:0<e) : Continuous (We e) := by unfold We w; /-> ⊢ Continuous fun x => ∑ i, (‖x i - nu (-4)‖ / (‖x i - nu (-4)‖ ^ 2 + e) + ‖x i - nu 4‖ / (‖x i - nu 4‖ ^ 2 + e)) -/ fun_prop (disch:=intros;positivity)
lemma c6 (a:Fin 6→ℝ) : (∑i,a i)^2 ≤ 6*∑i,a i^2 := by simpa using sq_sum_le_card_mul_sum_sq (s:=Finset.univ) (f:=a)
def Good (s a v:ℝ) := a ≤ 2.5*s-20*v+304.92 ∧ 8.3*(2*v-51.492) ≤ s ∧ 8.3*(2*v-51.492) ≤ 6*(2*a+s)
lemma key {ψ} (h:Mo.IsState ψ) {e:ℝ} (p:0<e) : Good (∫x:X,S ψ x) (momentumCorrelation ψ) (∫x:X,We e x*ψ x^2) := by
  obtain ⟨F,G,cF,cG,D,I⟩:=fld p
  --> F G : Fin 3 → Space → ℝ;  cF : ∀ (k : Fin 3), Continuous (F k);  cG : ∀ (k : Fin 3), Continuous (G k)
  --> D : ∀ (k : Fin 3) (y : Space), HasDerivAt (fun t => F k (y + t • EuclideanSpace.single k 1)) (G k y) 0
  --> I : ∀ (c : ℝ), 4.8 ≤ c → ∀ (y : Space), 2 * (w e ‖y - nu (-4)‖ + w e ‖y - nu 4‖) + c * ∑ k, F k y ^ 2 ≤ c + 0.282 + ∑ k, G k y
  have cw := cW p
  --> cw : Continuous (We e)
  have J (k i j) : ∫x:X,F k (x i)*(2*ψ x*d ψ j k x)=if i=j then -∫x:X,G k (x i)*ψ x^2 else 0 := by
    split_ifs with n
    --> n : i = j  ⊢ ∫ (x : X), F k (x i) * (2 * ψ x * d ψ j k x) = -∫ (x : X), G k (x i) * ψ x ^ 2
    · subst n
      --> ⊢ ∫ (x : X), F k (x i) * (2 * ψ x * d ψ i k x) = -∫ (x : X), G k (x i) * ψ x ^ 2
      exact ibp h _ _ (by fun_prop) (by fun_prop) i k fun x=>by simpa [HasLineDerivAt,ee] using D k (x i)
    --> n : ¬i = j  ⊢ ∫ (x : X), F k (x i) * (2 * ψ x * d ψ j k x) = 0
    · simpa using ibp h (fun x=>F k (x i)) (fun _=>0) (by fun_prop) (by fun_prop) j k fun x=>by simpa [HasLineDerivAt,ee,n] using hasDerivAt_const (0:ℝ) (F k (x i))
  have sm {n:ℕ} (f:Fin n→X→ℝ) (a:∀i,Integrable (f i)) := integral_finset_sum Finset.univ (fun i _=>a i)
  --> sm : ∀ {n : ℕ} (f : Fin n → X → ℝ), (∀ (i : Fin n), Integrable (f i) volume) → ∫ (a : X), ∑ i, f i a ∂volume = ∑ i, ∫ (a : X), f i a ∂volume
  have ng {n:ℕ} (f g:Fin n→X→ℝ) (a:∀i,Integrable (f i)) (b:∀i,Integrable (g i)) (c:∀i,∫x:X,f i x= -∫x:X,g i x) : ∫x:X,∑i,f i x= -∫x:X,∑i,g i x := by
    rw [sm f a,sm g b]; /-> ⊢ ∑ i, ∫ (a : X), f i a ∂volume = -∑ i, ∫ (a : X), g i a ∂volume -/ simp [c]
  have b1 : ∫x:X,∑k,∑i,F k (x i)*(2*ψ x*d ψ i k x)= -∫x:X,∑k,∑i,G k (x i)*ψ x^2 := by
    refine ng _ _ (fun k=>by ii h) (fun k=>by ii h) fun k=>ng _ _ (fun i=>by ii h) (fun i=>by ii h) fun i=>?_
    --> k : Fin 3;  i : Fin 6
    --> ⊢ ∫ (x : X), F k (x i) * (2 * ψ x * d ψ i k x) = -∫ (x : X), G k (x i) * ψ x ^ 2
    simp [J]
  have b2 : ∫x:X,∑k,∑i,∑j,F k (x i)*(2*ψ x*d ψ j k x)= -∫x:X,∑k,∑i,G k (x i)*ψ x^2 := by
    refine ng _ _ (fun k=>by ii h) (fun k=>by ii h) fun k=>ng _ _ (fun i=>by ii h) (fun i=>by ii h) fun i=>?_
    --> k : Fin 3;  i : Fin 6
    --> ⊢ ∫ (x : X), ∑ j, F k (x i) * (2 * ψ x * d ψ j k x) = -∫ (x : X), G k (x i) * ψ x ^ 2
    rw [sm _ (fun j=>by ii h)]; /-> ⊢ ∑ i_1, ∫ (a : X), F k (a i) * (2 * ψ a * d ψ i_1 k a) ∂volume = -∫ (x : X), G k (x i) * ψ x ^ 2 -/ simp [J]
  have ma : momentumCorrelation ψ=∫x:X,∑i,∑j∈Finset.Iio i,∑k,d ψ i k x*d ψ j k x := rfl
  have lin (a b c f g l n o:ℝ) (q:∀x:X,0 ≤ a*(S ψ x)+b*(∑i,∑j∈Finset.Iio i,∑k,d ψ i k x*d ψ j k x)+c*(∑k,∑i,F k (x i)*(2*ψ x*d ψ i k x))+f*(∑k,∑i,∑j,F k (x i)*(2*ψ x*d ψ j k x))+g*(∑k,∑i,(F k (x i)*ψ x)^2)+l*(∑k,∑i,G k (x i)*ψ x^2)+n*(We e x*ψ x^2)+o*(ψ x^2)) : 0 ≤ a*(∫x:X,S ψ x)+b*(∫x:X,∑i,∑j∈Finset.Iio i,∑k,d ψ i k x*d ψ j k x)+c*(∫x:X,∑k,∑i,F k (x i)*(2*ψ x*d ψ i k x))+f*(∫x:X,∑k,∑i,∑j,F k (x i)*(2*ψ x*d ψ j k x))+g*(∫x:X,∑k,∑i,(F k (x i)*ψ x)^2)+l*(∫x:X,∑k,∑i,G k (x i)*ψ x^2)+n*(∫x:X,We e x*ψ x^2)+o*(∫x:X,ψ x^2) := by
    have z : 0 ≤ ∫x:X,a*(S ψ x)+b*(∑i,∑j∈Finset.Iio i,∑k,d ψ i k x*d ψ j k x)+c*(∑k,∑i,F k (x i)*(2*ψ x*d ψ i k x))+f*(∑k,∑i,∑j,F k (x i)*(2*ψ x*d ψ j k x))+g*(∑k,∑i,(F k (x i)*ψ x)^2)+l*(∑k,∑i,G k (x i)*ψ x^2)+n*(We e x*ψ x^2)+o*(ψ x^2) := integral_nonneg q
    iterate 7 rw [integral_add (by ii h) (by ii h)] at z
    --> z : 0 ≤ (((((((∫ (a_1 : X), a * S ψ a_1) + ∫ (a : X), b * ∑ i, ∑ j < i, ∑ k, d ψ i k a * d ψ j k a) + ∫ (a : X), c * ∑ k, ∑ i, F k (a i) * (2 * ψ a * d ψ i k a)) + ∫ (a : X), f * ∑ k, ∑ i, ∑ j, F k (a i) * (2 * ψ a * d ψ j k a)) + ∫ (a : X), g * ∑ k, ∑ i, (F k (a i) * ψ a) ^ 2) + ∫ (a : X), l * ∑ k, ∑ i, G k (a i) * ψ a ^ 2) + ∫ (a : X), n * (We e a * ψ a ^ 2)) + ∫ (a : X), o * ψ a ^ 2
    simpa only [integral_const_mul] using z
  have io (i:Fin 6) (f:Fin 6→ℝ) : ∑j∈Finset.Iio i,f j=∑j,if j < i then f j else 0 := by
    rw [←Finset.sum_filter]; congr 1; ext; /-> ⊢ a✝ ∈ Finset.Iio i ↔ a✝ ∈ {a | a < i} -/ simp
  have q0 (c:ℝ) (hc:4.8 ≤ c) := lin 0 0 0 0 (-c) 1 (-2) (6*(c+0.282)) fun x=>by
    --> c : ℝ;  hc : 4.8 ≤ c;  x : X
    --> ⊢ 0 ≤ 0 * S ψ x + 0 * ∑ i, ∑ j < i, ∑ k, d ψ i k x * d ψ j k x + 0 * ∑ k, ∑ i, F k (x i) * (2 * ψ x * d ψ i k x) + 0 * ∑ k, ∑ i, ∑ j, F k (x i) * (2 * ψ x * d ψ j k x) + -c * ∑ k, ∑ i, (F k (x i) * ψ x) ^ 2 + 1 * ∑ k, ∑ i, G k (x i) * ψ x ^ 2 + -2 * (We e x * ψ x ^ 2) + 6 * (c + 0.282) * ψ x ^ 2
    have z := Finset.sum_le_sum fun i (_:i∈Finset.univ)=>mul_le_mul_of_nonneg_right (I c hc (x i)) (sq_nonneg (ψ x))
    --> z : ∑ i, (2 * (w e ‖x i - nu (-4)‖ + w e ‖x i - nu 4‖) + c * ∑ k, F k (x i) ^ 2) * ψ x ^ 2 ≤ ∑ i, (c + 0.282 + ∑ k, G k (x i)) * ψ x ^ 2
    simp only [io,S,We,Fin.sum_univ_six,Fin.sum_univ_three,Fin.reduceLT,if_true,if_false] at z ⊢
    linarith only [z]
  --> q0 : ∀ (c : ℝ), 4.8 ≤ c → 0 ≤ (((((((0 * ∫ (x : X), S ψ x) + 0 * ∫ (x : X), ∑ i, ∑ j < i, ∑ k, d ψ i k x * d ψ j k x) + 0 * ∫ (x : X), ∑ k, ∑ i, F k (x i) * (2 * ψ x * d ψ i k x)) + 0 * ∫ (x : X), ∑ k, ∑ i, ∑ j, F k (x i) * (2 * ψ x * d ψ j k x)) + -c * ∫ (x : X), ∑ k, ∑ i, (F k (x i) * ψ x) ^ 2) + 1 * ∫ (x : X), ∑ k, ∑ i, G k (x i) * ψ x ^ 2) + -2 * ∫ (x : X), We e x * ψ x ^ 2) + 6 * (c + 0.282) * ∫ (x : X), ψ x ^ 2
  have q1 := lin 5 (-2) 24 (-4) 96 0 0 0 fun x=>by
    --> x : X
    --> ⊢ 0 ≤ 5 * S ψ x + -2 * ∑ i, ∑ j < i, ∑ k, d ψ i k x * d ψ j k x + 24 * ∑ k, ∑ i, F k (x i) * (2 * ψ x * d ψ i k x) + -4 * ∑ k, ∑ i, ∑ j, F k (x i) * (2 * ψ x * d ψ j k x) + 96 * ∑ k, ∑ i, (F k (x i) * ψ x) ^ 2 + 0 * ∑ k, ∑ i, G k (x i) * ψ x ^ 2 + 0 * (We e x * ψ x ^ 2) + 0 * ψ x ^ 2
    have z := Finset.sum_le_sum fun k (_:k∈Finset.univ)=>add_le_add (c6 fun i=>d ψ i k x+4*F k (x i)*ψ x) (sq_nonneg (∑i,4*F k (x i)*ψ x))
    --> z : ∑ i, ((∑ i_1, (d ψ i_1 i x + 4 * F i (x i_1) * ψ x)) ^ 2 + 0) ≤ ∑ i, (6 * ∑ i_1, (d ψ i_1 i x + 4 * F i (x i_1) * ψ x) ^ 2 + (∑ i_1, 4 * F i (x i_1) * ψ x) ^ 2)
    simp only [io,S,We,Fin.sum_univ_six,Fin.sum_univ_three,Fin.reduceLT,if_true,if_false] at z ⊢
    linarith only [z]
  --> q1 : 0 ≤ (((((((5 * ∫ (x : X), S ψ x) + -2 * ∫ (x : X), ∑ i, ∑ j < i, ∑ k, d ψ i k x * d ψ j k x) + 24 * ∫ (x : X), ∑ k, ∑ i, F k (x i) * (2 * ψ x * d ψ i k x)) + -4 * ∫ (x : X), ∑ k, ∑ i, ∑ j, F k (x i) * (2 * ψ x * d ψ j k x)) + 96 * ∫ (x : X), ∑ k, ∑ i, (F k (x i) * ψ x) ^ 2) + 0 * ∫ (x : X), ∑ k, ∑ i, G k (x i) * ψ x ^ 2) + 0 * ∫ (x : X), We e x * ψ x ^ 2) + 0 * ∫ (x : X), ψ x ^ 2
  have q2 := lin 1 0 8.3 0 68.89 0 0 0 fun x=>by
    --> x : X
    --> ⊢ 0 ≤ 1 * S ψ x + 0 * ∑ i, ∑ j < i, ∑ k, d ψ i k x * d ψ j k x + 8.3 * ∑ k, ∑ i, F k (x i) * (2 * ψ x * d ψ i k x) + 0 * ∑ k, ∑ i, ∑ j, F k (x i) * (2 * ψ x * d ψ j k x) + 68.89 * ∑ k, ∑ i, (F k (x i) * ψ x) ^ 2 + 0 * ∑ k, ∑ i, G k (x i) * ψ x ^ 2 + 0 * (We e x * ψ x ^ 2) + 0 * ψ x ^ 2
    have z : 0 ≤ ∑k,∑i,(d ψ i k x+83/10*F k (x i)*ψ x)^2 := by positivity
    simp only [io,S,We,Fin.sum_univ_six,Fin.sum_univ_three,Fin.reduceLT,if_true,if_false] at z ⊢
    linarith only [z]
  --> q2 : 0 ≤ (((((((1 * ∫ (x : X), S ψ x) + 0 * ∫ (x : X), ∑ i, ∑ j < i, ∑ k, d ψ i k x * d ψ j k x) + 8.3 * ∫ (x : X), ∑ k, ∑ i, F k (x i) * (2 * ψ x * d ψ i k x)) + 0 * ∫ (x : X), ∑ k, ∑ i, ∑ j, F k (x i) * (2 * ψ x * d ψ j k x)) + 68.89 * ∫ (x : X), ∑ k, ∑ i, (F k (x i) * ψ x) ^ 2) + 0 * ∫ (x : X), ∑ k, ∑ i, G k (x i) * ψ x ^ 2) + 0 * ∫ (x : X), We e x * ψ x ^ 2) + 0 * ∫ (x : X), ψ x ^ 2
  have q3 := lin 1 2 0 (83/60) (6889/600) 0 0 0 fun x=>by
    --> x : X
    --> ⊢ 0 ≤ 1 * S ψ x + 2 * ∑ i, ∑ j < i, ∑ k, d ψ i k x * d ψ j k x + 0 * ∑ k, ∑ i, F k (x i) * (2 * ψ x * d ψ i k x) + 83 / 60 * ∑ k, ∑ i, ∑ j, F k (x i) * (2 * ψ x * d ψ j k x) + 6889 / 600 * ∑ k, ∑ i, (F k (x i) * ψ x) ^ 2 + 0 * ∑ k, ∑ i, G k (x i) * ψ x ^ 2 + 0 * (We e x * ψ x ^ 2) + 0 * ψ x ^ 2
    have z := Finset.sum_le_sum fun k (_:k∈Finset.univ)=>add_le_add (c6 fun i=>83/60*F k (x i)*ψ x) (sq_nonneg (∑i,(d ψ i k x+83/60*F k (x i)*ψ x)))
    --> z : ∑ i, ((∑ i_1, 83 / 60 * F i (x i_1) * ψ x) ^ 2 + 0) ≤ ∑ i, (6 * ∑ i_1, (83 / 60 * F i (x i_1) * ψ x) ^ 2 + (∑ i_1, (d ψ i_1 i x + 83 / 60 * F i (x i_1) * ψ x)) ^ 2)
    simp only [io,S,We,Fin.sum_univ_six,Fin.sum_univ_three,Fin.reduceLT,if_true,if_false] at z ⊢
    linarith only [z]
  --> q3 : 0 ≤ (((((((1 * ∫ (x : X), S ψ x) + 2 * ∫ (x : X), ∑ i, ∑ j < i, ∑ k, d ψ i k x * d ψ j k x) + 0 * ∫ (x : X), ∑ k, ∑ i, F k (x i) * (2 * ψ x * d ψ i k x)) + 83 / 60 * ∫ (x : X), ∑ k, ∑ i, ∑ j, F k (x i) * (2 * ψ x * d ψ j k x)) + 6889 / 600 * ∫ (x : X), ∑ k, ∑ i, (F k (x i) * ψ x) ^ 2) + 0 * ∫ (x : X), ∑ k, ∑ i, G k (x i) * ψ x ^ 2) + 0 * ∫ (x : X), We e x * ψ x ^ 2) + 0 * ∫ (x : X), ψ x ^ 2
  have q4 := q0 4.8 le_rfl
  --> q4 : 0 ≤ (((((((0 * ∫ (x : X), S ψ x) + 0 * ∫ (x : X), ∑ i, ∑ j < i, ∑ k, d ψ i k x * d ψ j k x) + 0 * ∫ (x : X), ∑ k, ∑ i, F k (x i) * (2 * ψ x * d ψ i k x)) + 0 * ∫ (x : X), ∑ k, ∑ i, ∑ j, F k (x i) * (2 * ψ x * d ψ j k x)) + -4.8 * ∫ (x : X), ∑ k, ∑ i, (F k (x i) * ψ x) ^ 2) + 1 * ∫ (x : X), ∑ k, ∑ i, G k (x i) * ψ x ^ 2) + -2 * ∫ (x : X), We e x * ψ x ^ 2) + 6 * (4.8 + 0.282) * ∫ (x : X), ψ x ^ 2
  have q5 := q0 8.3 (by norm_num)
  --> q5 : 0 ≤ (((((((0 * ∫ (x : X), S ψ x) + 0 * ∫ (x : X), ∑ i, ∑ j < i, ∑ k, d ψ i k x * d ψ j k x) + 0 * ∫ (x : X), ∑ k, ∑ i, F k (x i) * (2 * ψ x * d ψ i k x)) + 0 * ∫ (x : X), ∑ k, ∑ i, ∑ j, F k (x i) * (2 * ψ x * d ψ j k x)) + -8.3 * ∫ (x : X), ∑ k, ∑ i, (F k (x i) * ψ x) ^ 2) + 1 * ∫ (x : X), ∑ k, ∑ i, G k (x i) * ψ x ^ 2) + -2 * ∫ (x : X), We e x * ψ x ^ 2) + 6 * (8.3 + 0.282) * ∫ (x : X), ψ x ^ 2
  have := h.2.2.2
  --> this : ∫ (x : Fin 6 → Space), ψ x ^ 2 = 1
  refine ⟨?_,?_,?_⟩ <;> linarith
lemma key2 {ψ} (h:Mo.IsState ψ) : Good (∫x:X,S ψ x) (momentumCorrelation ψ) (∫x:X,W x*ψ x^2) := by
  have ev : ∀ᶠ e:ℝ in nhdsWithin 0 (Set.Ioi 0),0<e := self_mem_nhdsWithin
  have l (r:ℝ) : Filter.Tendsto (fun e=>w e r) (nhdsWithin 0 (Set.Ioi 0)) (nhds (1/r)) := by
    by_cases n:r=0
    --> n : r = 0
    · simp [w,n]
    --> n : ¬r = 0
    have c : ContinuousAt (fun e=>w e r) 0 := by unfold w; /-> ⊢ ContinuousAt (fun e => r / (r ^ 2 + e)) 0 -/ fun_prop (disch:=positivity)
    rw [show 1/r=w 0 r by rw [w,add_zero]; /-> ⊢ 1 / r = r / r ^ 2 -/ field_simp]
    --> ⊢ Filter.Tendsto (fun e => w e r) (nhdsWithin 0 (Set.Ioi 0)) (nhds (w 0 r))
    exact c.continuousWithinAt
  have t : Filter.Tendsto (fun e=>∫x:X,We e x*ψ x^2) (nhdsWithin 0 (Set.Ioi 0)) (nhds (∫x:X,W x*ψ x^2)) := by
    refine tendsto_integral_filter_of_dominated_convergence _ (ev.mono fun e p=>((cW p).mul (h.1.continuous.pow 2)).aestronglyMeasurable) (ev.mono fun e p=>.of_forall fun x=>?_) (iW h) (.of_forall fun x=>(tendsto_finset_sum _ fun i _=>(l _).add (l _)).mul_const _)
    --> e : ℝ;  p : 0 < e;  x : X  ⊢ ‖We e x * ψ x ^ 2‖ ≤ W x * ψ x ^ 2
    rw [Real.norm_of_nonneg (by unfold We w; /-> ⊢ 0 ≤ (∑ i, (‖x i - nu (-4)‖ / (‖x i - nu (-4)‖ ^ 2 + e) + ‖x i - nu 4‖ / (‖x i - nu 4‖ ^ 2 + e))) * ψ x ^ 2 -/ positivity)]
    --> ⊢ We e x * ψ x ^ 2 ≤ W x * ψ x ^ 2
    exact mul_le_mul_of_nonneg_right (Finset.sum_le_sum fun i _=>add_le_add (wl p (norm_nonneg _)) (wl p (norm_nonneg _))) (sq_nonneg _)
  have c (s a:ℝ) : IsClosed {v|Good s a v} := by
    simp only [Good,Set.setOf_and]
    --> ⊢ IsClosed ({a_1 | a ≤ 2.5 * s - 20 * a_1 + 304.92} ∩ ({a | 8.3 * (2 * a - 51.492) ≤ s} ∩ {a_1 | 8.3 * (2 * a_1 - 51.492) ≤ 6 * (2 * a + s)}))
    refine .inter ?_ (.inter ?_ ?_) <;> exact isClosed_le (by fun_prop) (by fun_prop)
  exact (c _ _).mem_of_tendsto t (ev.mono fun e p=>key h p)
theorem main : Facts → Claim (-165.66) ∧ ¬Claim (304.923) := by
  intro _
  --> a✝ : Facts
  have r (ψ:X→ℝ) : 0 ≤ ∫x:X,R x*ψ x^2 := integral_nonneg fun x=>by unfold R; /-> ψ : X → ℝ;  x : X  ⊢ 0 x ≤ (∑ i, ∑ j < i, 1 / ‖x i - x j‖) * ψ x ^ 2 -/ positivity
  obtain ⟨f,hf,ef⟩:=ex2
  --> f : (Fin 6 → Space) → ℝ;  hf : Mo.IsState f;  ef : Mo.energy f ≤ 2.0001
  have g : Mo.groundEnergy ≤ Mo.energy f := by
    refine csInf_le ⟨-1000,?_⟩ ⟨f,hf,rfl⟩
    --> ⊢ -1000 ∈ lowerBounds (Mo.energy '' {ψ | Mo.IsState ψ})
    rintro _ ⟨ψ,h,rfl⟩
    --> ψ : (Fin 6 → Space) → ℝ;  h : ψ ∈ {ψ | Mo.IsState ψ}  ⊢ -1000 ≤ Mo.energy ψ
    have : 0 ≤ ∫x:X,S ψ x := integral_nonneg fun x=>by unfold S; /-> x : X  ⊢ 0 x ≤ ∑ k, ∑ i, d ψ i k x ^ 2 -/ positivity
    linarith [(key2 h).2.1,en h,r ψ,h.2.2.2]
  have b (ψ) (h:Mo.IsState ψ) (l:Mo.energy ψ ≤ Mo.groundEnergy+0.0001) : -165.66 ≤ momentumCorrelation ψ ∧ momentumCorrelation ψ ≤ 304.922 := by
    obtain ⟨a,b,c⟩:=key2 h
    --> a : momentumCorrelation ψ ≤ ((2.5 * ∫ (x : X), S ψ x) - 20 * ∫ (x : X), W x * ψ x ^ 2) + 304.92
    --> b : 8.3 * ((2 * ∫ (x : X), W x * ψ x ^ 2) - 51.492) ≤ ∫ (x : X), S ψ x
    --> c : 8.3 * ((2 * ∫ (x : X), W x * ψ x ^ 2) - 51.492) ≤ 6 * (2 * momentumCorrelation ψ + ∫ (x : X), S ψ x)
    constructor <;> linarith [en h,r ψ,h.2.2.2]
  let T := {a:ℝ|∃ε>0,∀ψ,Mo.IsState ψ→Mo.energy ψ ≤ Mo.groundEnergy+ε→a ≤ momentumCorrelation ψ}
  have lo : -165.66∈T := ⟨0.0001,by norm_num,fun ψ h l=>(b ψ h l).1⟩
  have up : ∀a∈T,a ≤ 304.922 := by
    rintro a ⟨e,p,q⟩
    --> a e : ℝ;  p : e > 0
    --> q : ∀ (ψ : (Fin 6 → Space) → ℝ), Mo.IsState ψ → Mo.energy ψ ≤ Mo.groundEnergy + e → a ≤ momentumCorrelation ψ
    obtain ⟨_,⟨ψ,h,rfl⟩,l⟩:=Real.lt_sInf_add_pos (s:=Mo.energy '' {ψ|Mo.IsState ψ}) ⟨_,f,hf,rfl⟩ (ε:=min e 0.0001) (by positivity)
    --> ψ : (Fin 6 → Space) → ℝ;  h : ψ ∈ {ψ | Mo.IsState ψ}
    --> l : Mo.energy ψ < sInf (Mo.energy '' {ψ | Mo.IsState ψ}) + min e 1e-4
    change _<Mo.groundEnergy+_ at l
    --> l : Mo.energy ψ < Mo.groundEnergy + min e 1e-4
    exact (q ψ h (by linarith [min_le_left e 0.0001])).trans (b ψ h (by linarith [min_le_right e 0.0001])).2
  have u : quantity ≤ 304.922 := csSup_le ⟨_,lo⟩ up
  exact ⟨le_csSup ⟨_,up⟩ lo,by unfold Claim; /-> ⊢ ¬304.923 ≤ quantity -/ linarith⟩
end
```
